# C₃H₃O: indirect repulsion: bounds proved in Lean

## Problem

I want rigorous lower and upper bounds on the indirect, or exchange-correlation, part of the electrons' repulsion in the ground state of the radical C₃H₃O (SMILES C#CO[CH2]). That is the mean of 1/rᵢⱼ summed over the pairs of electrons, less ½ ∫∫ ρ(r) ρ(r′)/|r − r′|, where ρ is the electron density, in hartree. The Hamiltonian is the nonrelativistic Coulomb one, with fixed point nuclei, whose positions the Lean file below gives in bohr. If the lowest level is degenerate, I want the least value over its real wave functions.

## Result

The exact value is between -7565 and 1447.21.

## The claim in Lean 4

```lean
import Mathlib

open MeasureTheory

abbrev Space := EuclideanSpace ℝ (Fin 3)

/-- `N` quantum particles: their masses, their potential energy, and a condition on their wave function. -/
structure Particles (N : ℕ) where
  mass : Fin N → ℝ
  potential : (Fin N → Space) → ℝ
  Allowed : ((Fin N → Space) → ℝ) → Prop

def Particles.IsState {N : ℕ} (S : Particles N) (ψ : (Fin N → Space) → ℝ) : Prop :=
  ContDiff ℝ (⊤ : ℕ∞) ψ ∧ HasCompactSupport ψ ∧ S.Allowed ψ ∧ ∫ x, ψ x ^ 2 = 1

noncomputable def kinetic {N : ℕ} (mass : Fin N → ℝ) (ψ : (Fin N → Space) → ℝ)
    (x : Fin N → Space) : ℝ :=
  ∑ i, ∑ k, fderiv ℝ ψ x (Pi.single i (EuclideanSpace.single k 1)) ^ 2 / (2 * mass i)

noncomputable def Particles.energy {N : ℕ} (S : Particles N) (ψ : (Fin N → Space) → ℝ) : ℝ :=
  ∫ x, (kinetic S.mass ψ x + S.potential x * ψ x ^ 2)

noncomputable def Particles.groundEnergy {N : ℕ} (S : Particles N) : ℝ :=
  sInf (S.energy '' {ψ | S.IsState ψ})

/-- The Pauli principle for electrons, of which the first `up` have spin up and the rest spin down. -/
def Pauli {N : ℕ} (up : ℕ) (ψ : (Fin N → Space) → ℝ) : Prop :=
  ∀ i j : Fin N, i ≠ j → (i.val < up ↔ j.val < up) → ∀ x, ψ (x ∘ Equiv.swap i j) = -ψ x

/-- The Coulomb energy of electrons at `x`, among nuclei given as (charge, position). -/
noncomputable def coulomb {N : ℕ} (nuclei : List (ℝ × Space)) (x : Fin N → Space) : ℝ :=
  ∑ i, ((∑ j ∈ Finset.Iio i, 1 / ‖x i - x j‖) - (nuclei.map fun n => n.1 / ‖x i - n.2‖).sum)

/-- The Coulomb repulsion of the nuclei, with each pair counted once. -/
noncomputable def nuclearRepulsion : List (ℝ × Space) → ℝ
  | [] => 0
  | n :: rest => (rest.map fun m => n.1 * m.1 / ‖n.2 - m.2‖).sum + nuclearRepulsion rest

/-- `N` electrons, `up` of them with spin up, among fixed nuclei. -/
noncomputable def molecule (N up : ℕ) (nuclei : List (ℝ × Space)) : Particles N where
  mass _ := 1
  potential x := coulomb nuclei x + nuclearRepulsion nuclei
  Allowed := Pauli up

/-- The same particles, with a further condition on their wave function. -/
def Particles.restrict {N : ℕ} (S : Particles N) (P : ((Fin N → Space) → ℝ) → Prop) : Particles N :=
  { S with Allowed := fun ψ => S.Allowed ψ ∧ P ψ }

/-- The same particles, with `V` added to their potential energy. -/
def Particles.perturb {N : ℕ} (S : Particles N) (V : (Fin N → Space) → ℝ) : Particles N :=
  { S with potential := fun x => S.potential x + V x }

/-- The energy levels, by the min-max principle. They are counted from 0, with multiplicity. -/
noncomputable def Particles.level {N : ℕ} (S : Particles N) (k : ℕ) : ℝ :=
  sInf {E | ∃ ψ : Fin (k + 1) → (Fin N → Space) → ℝ, ∀ c : Fin (k + 1) → ℝ, ∑ a, c a ^ 2 = 1 →
    S.IsState (∑ a, c a • ψ a) ∧ S.energy (∑ a, c a • ψ a) ≤ E}

noncomputable def mean {N : ℕ} (f ψ : (Fin N → Space) → ℝ) : ℝ :=
  ∫ x, f x * ψ x ^ 2

/-- The value of `A` in the ground state, or its least value if there are several: the lower limit of
`A ψ` as the energy of `ψ` tends to the lowest. -/
noncomputable def Particles.groundValue {N : ℕ} (S : Particles N) (A : ((Fin N → Space) → ℝ) → ℝ) : ℝ :=
  sSup {a | ∃ ε > 0, ∀ ψ, S.IsState ψ → S.energy ψ ≤ S.groundEnergy + ε → a ≤ A ψ}

/-- The sum of `g` of the distance over the pairs of electrons, with each pair counted once. -/
noncomputable def pairSum {N : ℕ} (g : ℝ → ℝ) (x : Fin N → Space) : ℝ :=
  ∑ i, ∑ j ∈ Finset.Iio i, g ‖x i - x j‖

/-- The classical repulsion of the electron density with itself, ½ ∫∫ ρ(r) ρ(r') / |r - r'|. -/
noncomputable def directEnergy {N : ℕ} (ψ : (Fin N → Space) → ℝ) : ℝ :=
  mean (fun x => mean (fun y => ∑ i, ∑ j, 1 / ‖x i - y j‖) ψ) ψ / 2

noncomputable def nuclei : List (ℝ × Space) :=
  [(6, !₂[-0.004, -0.377, -3.438]), (6, !₂[0, 0.284, -1.264]), (8, !₂[-0.007, 1.019, 1.056]),
   (6, !₂[0.062, -0.696, 2.959]), (1, !₂[-0.001, -0.843, -5.359]), (1, !₂[-0.122, -2.677, 2.567]),
   (1, !₂[-0.17, 0.102, 4.802])]

noncomputable def quantity : ℝ :=
  (molecule 29 15 nuclei).groundValue fun ψ => mean (pairSum fun r => 1 / r) ψ - directEnergy ψ

def Claim (bound : ℝ) : Prop :=
  bound ≤ quantity
```

No numerical facts are assumed, so `Facts` below is just `True`.

## Proof

Comments that start with `-->` or `/->` are Lean's own output: what is new in the first goal and its hypotheses before the next tactic, apart from very long entries. In them, … is a subterm that hasn't changed since that goal or hypothesis was last shown.

```lean
noncomputable section
open Filter Topology
def c0 : Space := !₂[-0.004, -0.377, -3.438]
def c1 : Space := !₂[0, 0.284, -1.264]
def c2 : Space := !₂[-0.007, 1.019, 1.056]
def c3 : Space := !₂[0.062, -0.696, 2.959]
def c4 : Space := !₂[-0.001, -0.843, -5.359]
def c5 : Space := !₂[-0.122, -2.677, 2.567]
def c6 : Space := !₂[-0.17, 0.102, 4.802]
lemma lsq {a b:ℝ} (h:a^2≤b^2) (p:0≤b) : a≤b := by nlinarith
def tent (y c:Space) : ℝ := max (2.43-‖y-c‖) 0
lemma tp (y a b:Space) (d:ℝ) (h:d^2≤‖a-b‖^2) : tent y a=0 ∨ tent y b=0 ∨ tent y a+tent y b≤4.86-d := by
 have h1 := lsq h (norm_nonneg _)
 --> h1 : d ≤ ‖a - b‖
 have h2 := dist_triangle_left a b y
 --> h2 : dist a b ≤ dist y a + dist y b
 simp only [dist_eq_norm] at h2
 --> h2 : ‖a - b‖ ≤ ‖y - a‖ + ‖y - b‖
 unfold tent
 --> ⊢ max (2.43 - ‖y - a‖) 0 = 0 ∨ max (2.43 - ‖y - b‖) 0 = 0 ∨ max (2.43 - ‖y - a‖) 0 + max (2.43 - ‖y - b‖) 0 ≤ 4.86 - d
 rcases (max_choice (2.43-‖y-a‖) 0).symm with e|e
 --> e : max (2.43 - ‖y - a‖) 0 = 0
 · exact .inl e
 --> e : max (2.43 - ‖y - a‖) 0 = 2.43 - ‖y - a‖
 rcases (max_choice (2.43-‖y-b‖) 0).symm with f|f
 --> f : max (2.43 - ‖y - b‖) 0 = 0
 · exact .inr (.inl f)
 --> f : max (2.43 - ‖y - b‖) 0 = 2.43 - ‖y - b‖
 right; right; /-> ⊢ max (2.43 - ‖y - a‖) 0 + max (2.43 - ‖y - b‖) 0 ≤ 4.86 - d -/ linarith
lemma tb (y a:Space) : 0≤tent y a ∧ tent y a≤2.43 := ⟨le_max_right _ _,max_le (by simp) (by norm_num)⟩
lemma tl (y c:Space) (a b:ℝ) (h:a^2+b^2≤1) : tent y c=0 ∨ tent y c≤2.43+a*(y 1-c 1)+b*(y 2-c 2) := by
 have n : ‖(!₂[0,-a,-b]:Space)‖≤1 := lsq (by rw [EuclideanSpace.norm_sq_eq]; simpa [Fin.sum_univ_three] using h) zero_le_one
 have := (real_inner_le_norm _ (y-c)).trans (mul_le_mul_of_nonneg_right n (norm_nonneg _))
 --> this : inner ℝ !₂[0, -a, -b] (y - c) ≤ 1 * ‖y - c‖
 simp [PiLp.inner_apply,Fin.sum_univ_three] at this
 --> this : -((y.ofLp 1 - c.ofLp 1) * a) ≤ ‖y - c‖ + (y.ofLp 2 - c.ofLp 2) * b
 rcases max_choice (2.43-‖y-c‖) 0 with e|e
 --> e : max (2.43 - ‖y - c‖) 0 = 2.43 - ‖y - c‖
 · right; unfold tent; /-> ⊢ max (2.43 - ‖y - c‖) 0 ≤ 2.43 + a * (y.ofLp 1 - c.ofLp 1) + b * (y.ofLp 2 - c.ofLp 2) -/ linarith
 --> e : max (2.43 - ‖y - c‖) 0 = 0
 · exact .inl e
lemma tri (y) : tent y c1=0 ∨ tent y c2=0 ∨ tent y c3=0 ∨ 6*tent y c1+8*tent y c2+6*tent y c3≤19 := by
 refine (tl y c1 (-0.3) (-0.95) (by norm_num)).imp_right fun a=>(tl y c2 0.72 0.15 (by norm_num)).imp_right fun b=>(tl y c3 (-0.66) 0.75 (by norm_num)).imp_right fun c=>?_
 --> a : tent y c1 ≤ 2.43 + -0.3 * (y.ofLp 1 - c1.ofLp 1) + -0.95 * (y.ofLp 2 - c1.ofLp 2)
 --> b : tent y c2 ≤ 2.43 + 0.72 * (y.ofLp 1 - c2.ofLp 1) + 0.15 * (y.ofLp 2 - c2.ofLp 2)
 --> c : tent y c3 ≤ 2.43 + -0.66 * (y.ofLp 1 - c3.ofLp 1) + 0.75 * (y.ofLp 2 - c3.ofLp 2)
 --> ⊢ 6 * tent y c1 + 8 * tent y c2 + 6 * tent y c3 ≤ 19
 simp [c1,c2,c3] at a b c ⊢
 --> b : tent y !₂[-7e-3, 1.019, 1.056] ≤ 2.43 + 0.72 * (y.ofLp 1 - 1.019) + 0.15 * (y.ofLp 2 - 1.056)
 --> a : tent y !₂[0, 0.284, -1.264] + 0.95 * (y.ofLp 2 + 1.264) + 0.3 * (y.ofLp 1 - 0.284) ≤ 2.43
 --> c : tent y !₂[62e-3, -0.696, 2.959] ≤ 2.43 + -(0.66 * (y.ofLp 1 + 0.696)) + 0.75 * (y.ofLp 2 - 2.959)
 --> ⊢ 6 * tent y !₂[0, 0.284, -1.264] + 8 * tent y !₂[-7e-3, 1.019, 1.056] + 6 * tent y !₂[62e-3, -0.696, 2.959] ≤ 19
 linarith
set_option maxHeartbeats 4000000
lemma geo (y:Space) : (6*tent y c0+6*tent y c1+8*tent y c2+6*tent y c3+1*tent y c4+1*tent y c5+1*tent y c6)≤19.44 := by
 obtain ⟨l0,u0⟩ := tb y c0
 obtain ⟨l1,u1⟩ := tb y c1
 obtain ⟨l2,u2⟩ := tb y c2
 obtain ⟨l3,u3⟩ := tb y c3
 obtain ⟨l4,u4⟩ := tb y c4
 obtain ⟨l5,u5⟩ := tb y c5
 obtain ⟨l6,u6⟩ := tb y c6
 have p62 := tp y c6 c2 3.86 (by rw [EuclideanSpace.norm_sq_eq]; simp [c6,c2,Fin.sum_univ_three]; norm_num)
 have p21 := tp y c2 c1 2.43 (by rw [EuclideanSpace.norm_sq_eq]; simp [c2,c1,Fin.sum_univ_three]; norm_num)
 have p43 := tp y c4 c3 4.86 (by rw [EuclideanSpace.norm_sq_eq]; simp [c4,c3,Fin.sum_univ_three]; norm_num)
 have p31 := tp y c3 c1 4.33 (by rw [EuclideanSpace.norm_sq_eq]; simp [c3,c1,Fin.sum_univ_three]; norm_num)
 have p61 := tp y c6 c1 4.86 (by rw [EuclideanSpace.norm_sq_eq]; simp [c6,c1,Fin.sum_univ_three]; norm_num)
 have p20 := tp y c2 c0 4.7 (by rw [EuclideanSpace.norm_sq_eq]; simp [c2,c0,Fin.sum_univ_three]; norm_num)
 have p51 := tp y c5 c1 4.84 (by rw [EuclideanSpace.norm_sq_eq]; simp [c5,c1,Fin.sum_univ_three]; norm_num)
 have p42 := tp y c4 c2 4.86 (by rw [EuclideanSpace.norm_sq_eq]; simp [c4,c2,Fin.sum_univ_three]; norm_num)
 have p30 := tp y c3 c0 4.86 (by rw [EuclideanSpace.norm_sq_eq]; simp [c3,c0,Fin.sum_univ_three]; norm_num)
 have p50 := tp y c5 c0 4.86 (by rw [EuclideanSpace.norm_sq_eq]; simp [c5,c0,Fin.sum_univ_three]; norm_num)
 have p60 := tp y c6 c0 4.86 (by rw [EuclideanSpace.norm_sq_eq]; simp [c6,c0,Fin.sum_univ_three]; norm_num)
 have p10 := tp y c1 c0 2.27 (by rw [EuclideanSpace.norm_sq_eq]; simp [c1,c0,Fin.sum_univ_three]; norm_num)
 have p32 := tp y c3 c2 2.56 (by rw [EuclideanSpace.norm_sq_eq]; simp [c3,c2,Fin.sum_univ_three]; norm_num)
 have p63 := tp y c6 c3 2.02 (by rw [EuclideanSpace.norm_sq_eq]; simp [c6,c3,Fin.sum_univ_three]; norm_num)
 have p52 := tp y c5 c2 3.99 (by rw [EuclideanSpace.norm_sq_eq]; simp [c5,c2,Fin.sum_univ_three]; norm_num)
 rcases tri y with h|h|h|h
 · rcases id p32 with h|h|h
   · rcases id p20 with h|h|h
     · rcases id p60 with h|h|h
       · linarith
       · linarith
       · linarith
     · rcases id p62 with h|h|h
       · rcases id p52 with h|h|h
         · rcases id p42 with h|h|h
           … (288 more lines like those above)
     · linarith

set_option maxHeartbeats 600000
abbrev X := Fin 29 → Space
instance : (volume:Measure X).IsAddHaarMeasure := Measure.pi.isAddHaarMeasure _
lemma ci {w f:X→ℝ} (h:HasCompactSupport w) (c:Continuous f) (z:∀x,w x=0→f x=0) : Integrable f :=
 c.integrable_of_hasCompactSupport (h.mono fun x a b => a (z x b))
def ee (i:Fin 29) (k:Fin 3) : X := Pi.single i (EuclideanSpace.single k 1)
def gr (w:X→ℝ) (i:Fin 29) (x:X) : Space := WithLp.toLp 2 fun k => fderiv ℝ w x (ee i k)
lemma gc {w:X→ℝ} (h:ContDiff ℝ 1 w) (i) : Continuous (gr w i) := by
 have := h.continuous_fderiv one_ne_zero
 --> this : Continuous (fderiv ℝ w)
 unfold gr; /-> ⊢ Continuous fun x => WithLp.toLp 2 fun k => (fderiv ℝ w x) (ee i k) -/ fun_prop
lemma ld {w:X→ℝ} (h:ContDiff ℝ 1 w) (i x k) : HasDerivAt (fun t:ℝ=>w (x+t•ee i k)) (gr w i x k) 0 :=
 (h.differentiable one_ne_zero x).hasFDerivAt.hasLineDerivAt _
def ro (d:ℝ) (v:Space) := √(‖v‖^2+d)
lemma rp {d:ℝ} (h:0<d) (v) : 0<ro d v := by unfold ro; positivity
lemma rs {d:ℝ} (h:0<d) (v) : ro d v^2=‖v‖^2+d := Real.sq_sqrt (by positivity)
lemma rc {d:ℝ} (h:0<d) : ContDiff ℝ 1 (ro d) :=
 ((contDiff_norm_sq ℝ).add contDiff_const).sqrt fun x=>by positivity
def Sh (u:X→Space) (i) := ∀x k (t:ℝ),u (x+t•ee i k)=u x+t•EuclideanSpace.single k 1
lemma sh (i) (c:Space) : Sh (fun x=>x i-c) i := by
 intro x k t; simp [ee]; /-> x : X;  k : Fin 3;  t : ℝ  ⊢ x i + t • EuclideanSpace.single k 1 - c = x i - c + t • EuclideanSpace.single k 1 -/ abel
lemma rd {d:ℝ} (h:0<d) {u i} (s:Sh u i) (x k) : HasDerivAt (fun t:ℝ=>ro d (u (x+t•ee i k))) (u x k/ro d (u x)) 0 := by
 simp only [s x k,ro]
 --> ⊢ HasDerivAt (fun t => √(‖u x + t • EuclideanSpace.single k 1‖ ^ 2 + d)) ((u x).ofLp k / √(‖u x‖ ^ 2 + d)) 0
 refine (((((hasDerivAt_id (0:ℝ)).smul_const (EuclideanSpace.single k (1:ℝ))).const_add (u x)).norm_sq.add_const d).sqrt (by positivity)).congr_deriv ?_
 --> ⊢ 2 * inner ℝ (u x + id 0 • EuclideanSpace.single k 1) (1 • EuclideanSpace.single k 1) / (2 * √(‖u x + id 0 • EuclideanSpace.single k 1‖ ^ 2 + d)) = (u x).ofLp k / √(‖u x‖ ^ 2 + d)
 simp [EuclideanSpace.inner_single_right]
 --> ⊢ 2 * (u x).ofLp k / (2 * √(‖u x‖ ^ 2 + d)) = (u x).ofLp k / √(‖u x‖ ^ 2 + d)
 ring
section
variable {w G:X→ℝ} {u:X→Space} {i:Fin 29} (hw:ContDiff ℝ 1 w) (hc:HasCompactSupport w) (h0:∀x,0≤w x) (hu:ContDiff ℝ 1 u) (s:Sh u i) (hG:Integrable G) (hg:∀x,‖gr w i x‖≤2*G x)
include hw hc h0 hu s hG hg
lemma reg {d:ℝ} (h:0<d) : Integrable (fun x=>‖u x‖^2/ro d (u x)^3*w x) ∧ ∫x,‖u x‖^2/ro d (u x)^3*w x ≤ ∫x,G x := by
 have r := (rc h).comp hu
 --> r : ContDiff ℝ 1 (ro d ∘ u)
 have I : Integrable (fun x=>‖u x‖^2/ro d (u x)^3*w x) := ci hc (((hu.continuous.norm.pow 2).div (r.continuous.pow 3) fun x=>(pow_pos (rp h _) 3).ne').mul hw.continuous) (by simp +contextual)
 refine ⟨I,?_⟩
 --> ⊢ ∫ (x : X), ‖u x‖ ^ 2 / ro d (u x) ^ 3 * w x ≤ ∫ (x : X), G x
 let F (k:Fin 3) (x:X) := u x k/ro d (u x)
 have c (k) : ContDiff ℝ 1 (F k) := ContDiff.div (by fun_prop) r fun x=>(rp h _).ne'
 have e (k x) : gr (F k) i x k=1/ro d (u x)-u x k^2/ro d (u x)^3 := by
  have a : HasDerivAt (fun t:ℝ=>u (x+t•ee i k) k) 1 0 := by
   simp [s x k]; /-> ⊢ HasDerivAt (fun t => (u x).ofLp k + t) 1 0 -/ exact (hasDerivAt_id' (0:ℝ)).const_add (u x k)
  rw [(ld (c k) i x k).unique (a.div (rd h s x k) (rp h _).ne')]
  --> ⊢ (1 * ro d (u (x + 0 • ee i k)) - (u (x + 0 • ee i k)).ofLp k * ((u x).ofLp k / ro d (u x))) / ro d (u (x + 0 • ee i k)) ^ 2 = …
  have := rp h (u x)
  --> this : 0 < ro d (u x)
  simp; /-> ⊢ (ro d (u x) - (u x).ofLp k * ((u x).ofLp k / ro d (u x))) / ro d (u x) ^ 2 = (ro d (u x))⁻¹ - (u x).ofLp k ^ 2 / ro d (u x) ^ 3 -/ field_simp
 have A (k) : Integrable fun x=>gr (F k) i x k*w x := ci hc (by have := gc (c k) i; fun_prop) (by simp +contextual)
 have B (k) : Integrable fun x=>F k x*gr w i x k := ci (hc.fderiv_apply ℝ (ee i k)) ((c k).continuous.mul (by have := gc hw i; fun_prop)) (by simp +contextual [gr])
 have E (k) : ∫x,F k x*gr w i x k = -∫x,gr (F k) i x k*w x :=
  integral_mul_fderiv_eq_neg_fderiv_mul_of_integrable (A k) (B k) (ci hc ((c k).continuous.mul hw.continuous) (by simp +contextual)) (fun x _=>(c k).differentiable one_ne_zero x) (fun x _=>hw.differentiable one_ne_zero x)
 have J := fun k (_:k∈Finset.univ)=>(A k).fun_add (B k)
 --> J : ∀ k ∈ Finset.univ, Integrable (fun i_1 => (gr (F k) i i_1).ofLp k * w i_1 + F k i_1 * (gr w i i_1).ofLp k) volume
 have M := integral_mono ((I.sub' hG).const_mul 2) (integrable_finset_sum _ J) (fun x=>by
  --> x : X
  --> ⊢ 2 * (‖u x‖ ^ 2 / ro d (u x) ^ 3 * w x - G x) ≤ ∑ i_1, ((gr (F i_1) i x).ofLp i_1 * w x + F i_1 x * (gr w i x).ofLp i_1)
  have p := rp h (u x)
  --> p : 0 < ro d (u x)
  have q := rs h (u x)
  --> q : ro d (u x) ^ 2 = ‖u x‖ ^ 2 + d
  have l : ‖u x‖≤ro d (u x) := lsq (by linarith) p.le
  have a := (abs_le.1 ((abs_real_inner_le_norm (u x) (gr w i x)).trans (mul_le_mul l (hg x) (norm_nonneg _) p.le))).1
  --> a : -(ro d (u x) * (2 * G x)) ≤ inner ℝ (u x) (gr w i x)
  have b : -2*G x≤ inner ℝ (u x) (gr w i x)/ro d (u x) := by rw [le_div_iff₀ p]; /-> ⊢ -2 * G x * ro d (u x) ≤ inner ℝ (u x) (gr w i x) -/ linarith
  have z : ‖u x‖^2/ro d (u x)^3≤1/ro d (u x) := by rw [div_le_div_iff₀ (by positivity) p]; /-> ⊢ ‖u x‖ ^ 2 * ro d (u x) ≤ 1 * ro d (u x) ^ 3 -/ nlinarith
  have z := mul_le_mul_of_nonneg_right z (h0 x)
  --> z : ‖u x‖ ^ 2 / ro d (u x) ^ 3 * w x ≤ 1 / ro d (u x) * w x
  simp only [e]
  --> ⊢ … ≤ ∑ x_1, ((1 / ro d (u x) - (u x).ofLp x_1 ^ 2 / ro d (u x) ^ 3) * w x + F x_1 x * (gr w i x).ofLp x_1)
  simp only [Pi.sub_apply,F,EuclideanSpace.norm_sq_eq,Real.norm_eq_abs,sq_abs,PiLp.inner_apply,Fin.sum_univ_three,RCLike.inner_apply,conj_trivial] at b z ⊢
  --> b : -2 * G x ≤ ((gr w i x).ofLp 0 * (u x).ofLp 0 + (gr w i x).ofLp 1 * (u x).ofLp 1 + (gr w i x).ofLp 2 * (u x).ofLp 2) / ro d (u x)
  --> z : ((u x).ofLp 0 ^ 2 + (u x).ofLp 1 ^ 2 + (u x).ofLp 2 ^ 2) / ro d (u x) ^ 3 * w x ≤ 1 / ro d (u x) * w x
  --> ⊢ (long)
  linear_combination b+3*z)
 --> M : ∫ (x : X), 2 * (‖u x‖ ^ 2 / ro d (u x) ^ 3 * w x - G x) ≤ ∫ (x : X), ∑ i_1, ((gr (F i_1) i x).ofLp i_1 * w x + F i_1 x * (gr w i x).ofLp i_1)
 rw [integral_finset_sum _ J,integral_const_mul] at M
 --> M : 2 * ∫ (a : X), ‖u a‖ ^ 2 / ro d (u a) ^ 3 * w a - G a ≤ ∑ i_1, ∫ (a : X), (gr (F i_1) i a).ofLp i_1 * w a + F i_1 a * (gr w i a).ofLp i_1
 simp only [Pi.sub_apply,integral_sub I hG,integral_add (A _) (B _),E,add_neg_cancel,Finset.sum_const_zero] at M
 --> M : 2 * ((∫ (a : X), ‖u a‖ ^ 2 / ro d (u a) ^ 3 * w a) - ∫ (a : X), G a) ≤ 0
 linarith
lemma base : Integrable (fun x=>1/‖u x‖*w x) ∧ ∫x,1/‖u x‖*w x ≤ ∫x,G x := by
 let f (n:ℕ) (x) := ‖u x‖^2/ro (1/(n+1)) (u x)^3*w x
 have R (n) : Integrable (f n) ∧ ∫x,f n x≤∫x,G x := reg hw hc h0 hu s hG hg (by positivity)
 have t (x) : Tendsto (f · x) atTop (𝓝 (1/‖u x‖*w x)) := by
  by_cases z:‖u x‖=0
  --> z : ‖u x‖ = 0
  · simp [f,z]
  --> z : ¬‖u x‖ = 0
  have a := ((tendsto_one_div_add_atTop_nhds_zero_nat (𝕜:=ℝ)).const_add (‖u x‖^2)).sqrt
  --> a : Tendsto (fun x_1 => √(‖u x‖ ^ 2 + 1 / (↑x_1 + 1))) atTop (𝓝 √(‖u x‖ ^ 2 + 0))
  rw [add_zero,Real.sqrt_sq (norm_nonneg _)] at a
  --> a : Tendsto (fun x_1 => √(‖u x‖ ^ 2 + 1 / (↑x_1 + 1))) atTop (𝓝 ‖u x‖)
  rw [show 1/‖u x‖=‖u x‖^2/‖u x‖^3 by field_simp]
  --> ⊢ Tendsto (fun x_1 => f x_1 x) atTop (𝓝 (‖u x‖ ^ 2 / ‖u x‖ ^ 3 * w x))
  exact (tendsto_const_nhds.div (a.pow 3) (pow_ne_zero _ z)).mul_const _
 have L : ∫⁻x,ENNReal.ofReal (1/‖u x‖*w x)≤ENNReal.ofReal (∫x,G x) := by
  rw [←lintegral_congr fun x=>(ENNReal.tendsto_ofReal (t x)).liminf_eq]
  --> ⊢ ∫⁻ (a : X), liminf (fun a_1 => ENNReal.ofReal (f a_1 a)) atTop ≤ ENNReal.ofReal (∫ (x : X), G x)
  refine (lintegral_liminf_le' fun n=>(R n).1.aemeasurable.ennreal_ofReal).trans (liminf_le_of_frequently_le' (Frequently.of_forall fun n=>?_))
  --> n : ℕ  ⊢ ∫⁻ (a : X), ENNReal.ofReal (f n a) ≤ ENNReal.ofReal (∫ (x : X), G x)
  rw [←ofReal_integral_eq_lintegral_ofReal (R n).1 (ae_of_all _ fun x=>by have := h0 x; dsimp [f,ro]; /-> x : X;  this : 0 ≤ w x  ⊢ 0 ≤ ‖u x‖ ^ 2 / √(‖u x‖ ^ 2 + 1 / (↑n + 1)) ^ 3 * w x -/ positivity)]
  --> ⊢ ENNReal.ofReal (∫ (x : X), f n x) ≤ ENNReal.ofReal (∫ (x : X), G x)
  exact ENNReal.ofReal_le_ofReal (R n).2
 have p : 0≤ᵐ[volume] fun x=>1/‖u x‖*w x := ae_of_all _ fun x=>mul_nonneg (by positivity) (h0 x)
 have m : AEStronglyMeasurable (fun x=>1/‖u x‖*w x) volume := ((measurable_const.div hu.continuous.norm.measurable).mul hw.continuous.measurable).aestronglyMeasurable
 refine ⟨⟨m,(hasFiniteIntegral_iff_ofReal p).2 (L.trans_lt ENNReal.ofReal_lt_top)⟩,?_⟩
 --> ⊢ ∫ (x : X), 1 / ‖u x‖ * w x ≤ ∫ (x : X), G x
 rw [integral_eq_lintegral_of_nonneg_ae p m]
 --> ⊢ (∫⁻ (a : X), ENNReal.ofReal (1 / ‖u a‖ * w a)).toReal ≤ ∫ (x : X), G x
 exact ENNReal.toReal_le_of_le_ofReal (integral_nonneg fun x=>show 0≤G x by linarith [hg x,norm_nonneg (gr w i x)]) L
end
lemma cut (i:Fin 29) (c:Space) : ∃f:X→ℝ,ContDiff ℝ 1 f ∧ ∀x,tent (x i) c≤f x ∧ f x≤tent (x i) c+2e-6 ∧ ‖gr f i x‖≤1 := by
 have h : (0:ℝ)<1e-12 := by norm_num
 let t (x:X) := 2.430001-ro 1e-12 (x i-c)
 have a : ContDiff ℝ 1 t := contDiff_const.sub ((rc h).comp (by fun_prop))
 let f (x) := (t x+√(t x^2+1e-12))/2
 have b : ContDiff ℝ 1 f := (a.add (((a.pow 2).add contDiff_const).sqrt fun x=>by positivity)).div_const 2
 refine ⟨f,b,fun x=>?_⟩
 --> x : X
 have p := rp h (x i-c)
 --> p : 0 < ro 1e-12 (x i - c)
 have q := rs h (x i-c)
 --> q : ro 1e-12 (x i - c) ^ 2 = ‖x i - c‖ ^ 2 + 1e-12
 have n := norm_nonneg (x i-c)
 --> n : 0 ≤ ‖x i - c‖
 have l : ‖x i-c‖≤ro 1e-12 (x i-c) := lsq (by linarith) p.le
 have u : ro 1e-12 (x i-c)≤‖x i-c‖+1e-6 := lsq (by nlinarith) (by positivity)
 have L : |t x|≤√(t x^2+1e-12) := Real.abs_le_sqrt (by linarith)
 have L2 := abs_le.1 L
 --> L2 : -√(t x ^ 2 + 1e-12) ≤ t x ∧ t x ≤ √(t x ^ 2 + 1e-12)
 have T : t x=2.430001-ro 1e-12 (x i-c) := rfl
 have U : √(t x^2+1e-12)≤|t x|+1e-6 := Real.sqrt_le_iff.2 ⟨by positivity,by nlinarith [sq_abs (t x),abs_nonneg (t x)]⟩
 refine ⟨max_le (by dsimp only [f]; linarith) (by dsimp only [f]; linarith),?_,?_⟩
 --> ⊢ f x ≤ tent (x i) c + 2e-6
 · have : 2.43-‖x i-c‖≤tent (x i) c := le_max_left _ _
   have := tb (x i) c
   --> this : 0 ≤ tent (x i) c ∧ tent (x i) c ≤ 2.43
   dsimp only [f]
   --> ⊢ (t x + √(t x ^ 2 + 1e-12)) / 2 ≤ tent (x i) c + 2e-6
   rcases abs_choice (t x) with e|e <;> linarith
 --> ⊢ ‖gr f i x‖ ≤ 1
 have e : gr f i x=(-((1+t x/√(t x^2+1e-12))/2))•((ro 1e-12 (x i-c))⁻¹•(x i-c)) := by
  ext k
  --> k : Fin 3
  --> ⊢ (gr f i x).ofLp k = (-((1 + t x / √(t x ^ 2 + 1e-12)) / 2) • (ro 1e-12 (x i - c))⁻¹ • (x i - c)).ofLp k
  have d : HasDerivAt (fun z:ℝ=>t (x+z•ee i k)) _ 0 := (rd h (sh i c) x k).const_sub 2.430001
  --> d : HasDerivAt (fun z => t (x + z • ee i k)) (-((x i - c).ofLp k / ro 1e-12 (x i - c))) 0
  rw [(ld b i x k).unique ((d.add (((d.fun_pow 2).add_const 1e-12).sqrt (by positivity))).div_const 2)]
  --> ⊢ (-((x i - c).ofLp k / ro 1e-12 (x i - c)) + ↑2 * t (x + 0 • ee i k) ^ (2 - 1) * -((x i - c).ofLp k / ro 1e-12 (x i - c)) / (2 * √(t (x + 0 • ee i k) ^ 2 + 1e-12))) / 2 = …
  simp; field_simp; /-> ⊢ ((x i).ofLp k - c.ofLp k) * (-√(t x ^ 2 + 1e-12) + -t x) = -(((x i).ofLp k - c.ofLp k) * (√(t x ^ 2 + 1e-12) + t x)) -/ ring
 rw [e,norm_smul]
 --> ⊢ ‖-((1 + t x / √(t x ^ 2 + 1e-12)) / 2)‖ * ‖(ro 1e-12 (x i - c))⁻¹ • (x i - c)‖ ≤ 1
 apply mul_le_one₀ _ (norm_nonneg _)
 --> ⊢ ‖(ro 1e-12 (x i - c))⁻¹ • (x i - c)‖ ≤ 1
 · rw [norm_smul,norm_inv,Real.norm_of_nonneg p.le,inv_mul_le_iff₀ p]; /-> ⊢ ‖x i - c‖ ≤ ro 1e-12 (x i - c) * 1 -/ linarith
 --> ⊢ ‖-((1 + t x / √(t x ^ 2 + 1e-12)) / 2)‖ ≤ 1
 · have : |t x/√(t x^2+1e-12)|≤1 := by
    rw [abs_div]; /-> ⊢ |t x| / |√(t x ^ 2 + 1e-12)| ≤ 1 -/ exact div_le_one_of_le₀ (L.trans (le_abs_self _)) (abs_nonneg _)
   have := abs_le.1 this
   --> this : -1 ≤ t x / √(t x ^ 2 + 1e-12) ∧ t x / √(t x ^ 2 + 1e-12) ≤ 1
   rw [Real.norm_eq_abs,abs_le]; /-> ⊢ -1 ≤ -((1 + t x / √(t x ^ 2 + 1e-12)) / 2) ∧ -((1 + t x / √(t x ^ 2 + 1e-12)) / 2) ≤ 1 -/ constructor <;> linarith
abbrev M := molecule 29 15 nuclei
def P (w:X→ℝ) (i) := ∫x,|w x| *‖gr w i x‖
def V (w:X→ℝ) := mean (pairSum fun r=>1/r) w
def T (w:X→ℝ) := ∫x,kinetic (fun _=>1) w x
def W (w:X→ℝ) (i:Fin 29) (c:Space) (x:X) := 1/‖x i-c‖*w x^2
def A (w:X→ℝ) (i x) := (6*W w i c0 x+6*W w i c1 x+8*W w i c2 x+6*W w i c3 x+1*W w i c4 x+1*W w i c5 x+1*W w i c6 x)
section
variable {w:X→ℝ} (h:M.IsState w)
include h
lemma sm : ContDiff ℝ 1 w := h.1.of_le (by simp)
lemma cs : HasCompactSupport fun x=>w x^2 := h.2.1.mono (by intro x; /-> x : Fin 29 → Space  ⊢ (x ∈ Function.support fun x => w x ^ 2) → x ∈ Function.support w -/ simp)
lemma i2 : Integrable fun x=>w x^2 := ci h.2.1 (h.1.continuous.pow 2) (by simp)
lemma ip (i) : Integrable fun x=>|w x| *‖gr w i x‖ := ci h.2.1 (h.1.continuous.abs.mul (gc (sm h) i).norm) (by simp +contextual)
lemma cou {u i} (s:Sh u i) (c:ContDiff ℝ 1 u) : Integrable (fun x=>1/‖u x‖*w x^2) ∧ ∫x,1/‖u x‖*w x^2≤P w i := by
 refine base ((sm h).pow 2) (cs h) (fun _=>sq_nonneg _) c s (ip h i) fun x=>?_
 --> x : X  ⊢ ‖gr (fun x => w x ^ 2) i x‖ ≤ 2 * (|w x| * ‖gr w i x‖)
 have : gr (fun x=>w x^2) i x=(2*w x)•gr w i x := by
  ext k; rw [(ld ((sm h).pow 2) i x k).unique ((ld (sm h) i x k).fun_pow 2)]; /-> k : Fin 3  ⊢ ↑2 * w (x + 0 • ee i k) ^ (2 - 1) * (gr w i x).ofLp k = ((2 * w x) • gr w i x).ofLp k -/ simp
 simp [this,norm_smul,mul_assoc]
lemma iw (i c) : Integrable (W w i c) := (cou h (sh i c) (by fun_prop)).1
lemma ia (i) : Integrable (A w i) := by
 unfold A
 --> ⊢ Integrable (fun x => 6 * W w i c0 x + 6 * W w i c1 x + 8 * W w i c2 x + 6 * W w i c3 x + 1 * W w i c4 x + 1 * W w i c5 x + 1 * W w i c6 x) volume
 repeat' apply Integrable.fun_add
 --> ⊢ Integrable (fun i_1 => 6 * W w i c0 i_1) volume
 all_goals exact (iw h _ _).const_mul _
def Ng (f:X→ℝ) := ∃g:X→ℝ,Integrable g ∧ (∫x,g x)≤0 ∧ ∀x,f x≤g x
lemma loc (i c) : Ng fun x=>2.43*W w i c x-(tent (x i) c+2e-6)*(|w x| *‖gr w i x‖)-1.5*w x^2 := by
 obtain ⟨f,a,b⟩ := cut i c
 --> f : X → ℝ;  a : ContDiff ℝ 1 f
 --> b : ∀ (x : X), tent (x i) c ≤ f x ∧ f x ≤ tent (x i) c + 2e-6 ∧ ‖gr f i x‖ ≤ 1
 have p (x) : 0≤f x := (tb _ _).1.trans (b x).1
 have d := a.mul ((sm h).pow 2)
 --> d : ContDiff ℝ 1 fun x => f x * w x ^ 2
 have I : Integrable fun x=>f x*(|w x| *‖gr w i x‖)+w x^2/2 := ci h.2.1 (by have := gc (sm h) i; have := h.1.continuous; fun_prop) (by simp +contextual)
 obtain ⟨J,K⟩ := base d (cs h).mul_left (fun x=>mul_nonneg (p x) (sq_nonneg _)) (by fun_prop) (sh i c) I (fun x=>by
  --> x : X  ⊢ ‖gr (fun x => f x * w x ^ 2) i x‖ ≤ 2 * (f x * (|w x| * ‖gr w i x‖) + w x ^ 2 / 2)
  have : gr (fun x=>f x*w x^2) i x=(w x^2)•gr f i x+(2*f x*w x)•gr w i x := by
   ext k; rw [(ld d i x k).unique ((ld a i x k).mul ((ld (sm h) i x k).fun_pow 2))]; simp; /-> k : Fin 3  ⊢ (gr f i x).ofLp k * w x ^ 2 + f x * (2 * w x * (gr w i x).ofLp k) = w x ^ 2 * (gr f i x).ofLp k + 2 * f x * w x * (gr w i x).ofLp k -/ ring
  rw [this]; refine (norm_add_le _ _).trans ?_
  --> ⊢ ‖w x ^ 2 • gr f i x‖ + ‖(2 * f x * w x) • gr w i x‖ ≤ 2 * (f x * (|w x| * ‖gr w i x‖) + w x ^ 2 / 2)
  simp [norm_smul,abs_of_nonneg (p x)]
  --> ⊢ w x ^ 2 * ‖gr f i x‖ + 2 * f x * |w x| * ‖gr w i x‖ ≤ 2 * (f x * (|w x| * ‖gr w i x‖) + w x ^ 2 / 2)
  nlinarith [(b x).2.2,sq_nonneg (w x)])
 --> J : Integrable (fun x => 1 / ‖x i - c‖ * (f x * w x ^ 2)) volume
 --> K : ∫ (x : X), 1 / ‖x i - c‖ * (f x * w x ^ 2) ≤ ∫ (x : X), f x * (|w x| * ‖gr w i x‖) + w x ^ 2 / 2
 refine ⟨_,J.sub I,by rw [integral_sub' J I]; linarith,fun x=>?_⟩
 --> x : X
 --> ⊢ (fun x => …) x ≤ ((fun x => 1 / ‖x i - c‖ * (f x * w x ^ 2)) - fun x => f x * (|w x| * ‖gr w i x‖) + w x ^ 2 / 2) x
 have l : 2.43-‖x i-c‖≤f x := (le_max_left _ _).trans (b x).1
 have m : ‖x i-c‖/‖x i-c‖≤1 := div_self_le_one _
 simp only [W,Pi.sub_apply]
 --> ⊢ 2.43 * (1 / ‖x i - c‖ * w x ^ 2) - … - 1.5 * w x ^ 2 ≤ 1 / ‖x i - c‖ * (f x * w x ^ 2) - (f x * (|w x| * ‖gr w i x‖) + w x ^ 2 / 2)
 linear_combination (1/‖x i-c‖*w x^2)*l+w x^2*m+(|w x| *‖gr w i x‖)*(b x).2.1
lemma att (i) : ∫x,A w i x≤8.00003*P w i+17.9013 := by
 obtain ⟨gc0,j0,n0,b0⟩ := loc h i c0
 --> gc0 : X → ℝ;  j0 : Integrable gc0 volume;  n0 : ∫ (x : X), gc0 x ≤ 0
 --> b0 : ∀ (x : X), (fun x => 2.43 * W w i c0 x - (tent (x i) c0 + 2e-6) * (|w x| * ‖gr w i x‖) - 1.5 * w x ^ 2) x ≤ gc0 x
 obtain ⟨gc1,j1,n1,b1⟩ := loc h i c1
 --> gc1 : X → ℝ;  j1 : Integrable gc1 volume;  n1 : ∫ (x : X), gc1 x ≤ 0
 --> b1 : ∀ (x : X), (fun x => 2.43 * W w i c1 x - (tent (x i) c1 + 2e-6) * (|w x| * ‖gr w i x‖) - 1.5 * w x ^ 2) x ≤ gc1 x
 obtain ⟨gc2,j2,n2,b2⟩ := loc h i c2
 --> gc2 : X → ℝ;  j2 : Integrable gc2 volume;  n2 : ∫ (x : X), gc2 x ≤ 0
 --> b2 : ∀ (x : X), (fun x => 2.43 * W w i c2 x - (tent (x i) c2 + 2e-6) * (|w x| * ‖gr w i x‖) - 1.5 * w x ^ 2) x ≤ gc2 x
 obtain ⟨gc3,j3,n3,b3⟩ := loc h i c3
 --> gc3 : X → ℝ;  j3 : Integrable gc3 volume;  n3 : ∫ (x : X), gc3 x ≤ 0
 --> b3 : ∀ (x : X), (fun x => 2.43 * W w i c3 x - (tent (x i) c3 + 2e-6) * (|w x| * ‖gr w i x‖) - 1.5 * w x ^ 2) x ≤ gc3 x
 obtain ⟨gc4,j4,n4,b4⟩ := loc h i c4
 --> gc4 : X → ℝ;  j4 : Integrable gc4 volume;  n4 : ∫ (x : X), gc4 x ≤ 0
 --> b4 : ∀ (x : X), (fun x => 2.43 * W w i c4 x - (tent (x i) c4 + 2e-6) * (|w x| * ‖gr w i x‖) - 1.5 * w x ^ 2) x ≤ gc4 x
 obtain ⟨gc5,j5,n5,b5⟩ := loc h i c5
 --> gc5 : X → ℝ;  j5 : Integrable gc5 volume;  n5 : ∫ (x : X), gc5 x ≤ 0
 --> b5 : ∀ (x : X), (fun x => 2.43 * W w i c5 x - (tent (x i) c5 + 2e-6) * (|w x| * ‖gr w i x‖) - 1.5 * w x ^ 2) x ≤ gc5 x
 obtain ⟨gc6,j6,n6,b6⟩ := loc h i c6
 --> gc6 : X → ℝ;  j6 : Integrable gc6 volume;  n6 : ∫ (x : X), gc6 x ≤ 0
 --> b6 : ∀ (x : X), (fun x => 2.43 * W w i c6 x - (tent (x i) c6 + 2e-6) * (|w x| * ‖gr w i x‖) - 1.5 * w x ^ 2) x ≤ gc6 x
 have I := ip h i
 --> I : Integrable (fun x => |w x| * ‖gr w i x‖) volume
 have J := i2 h
 --> J : Integrable (fun x => w x ^ 2) volume
 have : ∫x,2.43*A w i x≤∫x,(6*gc0 x+6*gc1 x+8*gc2 x+6*gc3 x+1*gc4 x+1*gc5 x+1*gc6 x)+19.44006*(|w x| *‖gr w i x‖)+43.5*w x^2 := by
  refine integral_mono ((ia h i).const_mul _) (by (with_reducible repeat' first | assumption | apply Integrable.fun_add | apply Integrable.const_mul)) fun x=>?_
  --> x : X  ⊢ 2.43 * A w i x ≤ …
  have p : 0≤|w x| *‖gr w i x‖ := by positivity
  have := mul_le_mul_of_nonneg_right (geo (x i)) p
  --> this : (6 * tent (x i) c0 + 6 * tent (x i) c1 + 8 * tent (x i) c2 + 6 * tent (x i) c3 + 1 * tent (x i) c4 + 1 * tent (x i) c5 + 1 * tent (x i) c6) * (|w x| * ‖gr w i x‖) ≤ 19.44 * (|w x| * ‖gr w i x‖)
  dsimp only [A]
  --> ⊢ 2.43 * (6 * W w i c0 x + 6 * W w i c1 x + 8 * W w i c2 x + 6 * W w i c3 x + 1 * W w i c4 x + 1 * W w i c5 x + 1 * W w i c6 x) ≤ …
  linarith [b0 x,b1 x,b2 x,b3 x,b4 x,b5 x,b6 x]
 iterate 8 rw [integral_add] at this
 --> this : ∫ (x : X), 2.43 * A w i x ≤ ((((((((∫ (a : X), 6 * gc0 a) + ∫ (a : X), 6 * gc1 a) + ∫ (a : X), 8 * gc2 a) + ∫ (a : X), 6 * gc3 a) + ∫ (a : X), 1 * gc4 a) + ∫ (a : X), 1 * gc5 a) + ∫ (a : X), 1 * gc6 a) + ∫ (a : X), 19.44006 * (|w a| * ‖gr w i a‖)) + ∫ (a : X), 43.5 * w a ^ 2
 · simp only [integral_const_mul,h.2.2.2] at this
   --> this : 2.43 * ∫ (a : X), A w i a ≤ ((((((((6 * ∫ (a : X), gc0 a) + 6 * ∫ (a : X), gc1 a) + 8 * ∫ (a : X), gc2 a) + 6 * ∫ (a : X), gc3 a) + 1 * ∫ (a : X), gc4 a) + 1 * ∫ (a : X), gc5 a) + 1 * ∫ (a : X), gc6 a) + 19.44006 * ∫ (a : X), |w a| * ‖gr w i a‖) + 43.5 * 1
   have p : 0≤P w i := by unfold P; /-> ⊢ 0 ≤ ∫ (x : X), |w x| * ‖gr w i x‖ -/ positivity
   unfold P at *; /-> p : 0 ≤ ∫ (x : X), |w x| * ‖gr w i x‖  ⊢ ∫ (x : X), A w i x ≤ (8.00003 * ∫ (x : X), |w x| * ‖gr w i x‖) + 17.9013 -/ linarith
 --> this : ∫ (x : X), 2.43 * A w i x ≤ (((((((∫ (a : X), 6 * gc0 a + 6 * gc1 a) + ∫ (a : X), 8 * gc2 a) + ∫ (a : X), 6 * gc3 a) + ∫ (a : X), 1 * gc4 a) + ∫ (a : X), 1 * gc5 a) + ∫ (a : X), 1 * gc6 a) + ∫ (a : X), 19.44006 * (|w a| * ‖gr w i a‖)) + ∫ (a : X), 43.5 * w a ^ 2
 --> ⊢ Integrable (fun a => 6 * gc0 a) volume
 all_goals (with_reducible repeat' first | assumption | apply Integrable.fun_add | apply Integrable.const_mul)
lemma ik (i) : Integrable fun x=>‖gr w i x‖^2/2 :=
 (((gc (sm h) i).norm.pow 2).div_const 2).integrable_of_hasCompactSupport ((h.2.1.fderiv ℝ).mono fun x a b=>a (by simp [EuclideanSpace.norm_sq_eq,gr,b]))
omit h in
lemma ke : kinetic (fun _=>1) w=fun x=>∑i,‖gr w i x‖^2/2 := by
 ext x; /-> x : Fin 29 → Space  ⊢ kinetic (fun x => 1) w x = ∑ i, ‖gr w i x‖ ^ 2 / 2 -/ simp [kinetic,EuclideanSpace.norm_sq_eq,gr,ee,Finset.sum_div]
lemma pt (a:ℝ) : a*∑i,P w i≤T w+29*(a^2/2) := by
 have this (i) : a*P w i≤(∫x,‖gr w i x‖^2/2)+a^2/2 := by
  have J := (i2 h).const_mul (a^2/2)
  --> J : Integrable (fun x => a ^ 2 / 2 * w x ^ 2) volume
  have := integral_mono ((ip h i).const_mul a) ((ik h i).fun_add J) (fun x=>by
   --> x : X  ⊢ a * (|w x| * ‖gr w i x‖) ≤ ‖gr w i x‖ ^ 2 / 2 + a ^ 2 / 2 * w x ^ 2
   dsimp only; rw [←sq_abs (w x)]; /-> ⊢ a * (|w x| * ‖gr w i x‖) ≤ ‖gr w i x‖ ^ 2 / 2 + a ^ 2 / 2 * |w x| ^ 2 -/ nlinarith [sq_nonneg (a*|w x|-‖gr w i x‖)])
  --> this : ∫ (x : X), a * (|w x| * ‖gr w i x‖) ≤ ∫ (x : X), ‖gr w i x‖ ^ 2 / 2 + a ^ 2 / 2 * w x ^ 2
  rwa [integral_add (ik h i) J,integral_const_mul,integral_const_mul,h.2.2.2,mul_one] at this
 rw [T,ke,integral_finset_sum _ fun i _=>ik h i,Finset.mul_sum]
 --> ⊢ ∑ i, a * P w i ≤ (∑ i, ∫ (a : X), ‖gr w i a‖ ^ 2 / 2) + 29 * (a ^ 2 / 2)
 exact (Finset.sum_le_sum fun i _=>this i).trans (by simp [Finset.sum_add_distrib])
lemma en : M.energy w=T w+V w-(∑i,∫x,A w i x)+nuclearRepulsion nuclei := by
 have a : Integrable (kinetic (fun _=>1) w) := by rw [ke]; /-> ⊢ Integrable (fun x => ∑ i, ‖gr w i x‖ ^ 2 / 2) volume -/ exact integrable_finset_sum _ fun i _=>ik h i
 --> a : Integrable (kinetic (fun x => 1) w) volume
 have b : Integrable fun x=>pairSum (fun r=>1/r) x*w x^2 := by
  simp only [pairSum,Finset.sum_mul]
  --> ⊢ Integrable (fun x => ∑ x_1, ∑ i < x_1, 1 / ‖x x_1 - x i‖ * w x ^ 2) volume
  refine integrable_finset_sum _ fun i _=>integrable_finset_sum _ fun j l=>(cou h (i:=i) (u:=fun x=>x i-x j) ?_ (by fun_prop)).1
  --> i : Fin 29;  x✝ : i ∈ Finset.univ;  j : Fin 29;  l : j ∈ Finset.Iio i  ⊢ Sh (fun x => x i - x j) i
  intro x k t; simp [ee,(Finset.mem_Iio.1 l).ne]; /-> x : X;  k : Fin 3;  t : ℝ  ⊢ x i + t • EuclideanSpace.single k 1 - x j = x i - x j + t • EuclideanSpace.single k 1 -/ abel
 have c := integrable_finset_sum Finset.univ fun i _=>ia h i
 --> c : Integrable (fun a => ∑ i, A w i a) volume
 have e (i x) : A w i x=(nuclei.map fun n=>n.1/‖x i-n.2‖).sum*w x^2 := by
  simp only [A,W,nuclei,List.map,List.sum_cons,List.sum_nil,c0,c1,c2,c3,c4,c5,c6]; ring
 have : M.energy w=∫x,kinetic (fun _=>1) w x+pairSum (fun r=>1/r) x*w x^2-(∑i,A w i x)+nuclearRepulsion nuclei*w x^2 := by
  refine integral_congr_ae (ae_of_all _ fun x=>?_)
  --> x : Fin 29 → Space  ⊢ (fun x => kinetic M.mass w x + M.potential x * w x ^ 2) x = (fun x => …) x
  simp only [e,M,molecule,coulomb,pairSum,Finset.sum_sub_distrib,←Finset.sum_mul]; /-> ⊢ kinetic (fun x => 1) w x + (∑ x_1, ∑ j < x_1, 1 / ‖x x_1 - x j‖ - ∑ x_1, (List.map (fun n => n.1 / ‖x x_1 - n.2‖) nuclei).sum + nuclearRepulsion nuclei) * w x ^ 2 = kinetic (fun x => 1) w x + (∑ x_1, ∑ j < x_1, 1 / ‖x x_1 - x j‖) * w x ^ 2 - (∑ x_1, (List.map (fun n => n.1 / ‖x x_1 - n.2‖) nuclei).sum) * w x ^ 2 + nuclearRepulsion nuclei * w x ^ 2 -/ ring
 --> this : M.energy w = ∫ (x : Fin 29 → Space), kinetic (fun x => 1) w x + pairSum (fun r => 1 / r) x * w x ^ 2 - ∑ i, A w i x + nuclearRepulsion nuclei * w x ^ 2
 rw [this,integral_add,integral_sub (a.fun_add b) c,integral_add a b,integral_const_mul,h.2.2.2,mul_one,integral_finset_sum _ fun i _=>ia h i]
 --> ⊢ (((∫ (a : Fin 29 → Space), kinetic (fun x => 1) w a) + ∫ (a : Fin 29 → Space), pairSum (fun r => 1 / r) a * w a ^ 2) - ∑ i, ∫ (a : X), A w i a) + nuclearRepulsion nuclei = …
 exacts [rfl,(a.add b).sub c,(i2 h).const_mul _]
lemma el : T w+V w-8.00003*(∑i,P w i)-519.138+nuclearRepulsion nuclei≤M.energy w := by
 have := Finset.sum_le_sum (s:=Finset.univ) fun i _=>att h i
 --> this : ∑ i, ∫ (x : X), A w i x ≤ ∑ i, (8.00003 * P w i + 17.9013)
 simp [Finset.sum_add_distrib,←Finset.mul_sum] at this
 --> this : ∑ i, ∫ (x : X), A w i x ≤ 8.00003 * ∑ i, P w i + 29 * 17.9013
 linarith [en h]
lemma di : directEnergy w≤14.5*∑i,P w i := by
 have a (x:X) : mean (fun y=>∑i,∑j,1/‖x i-y j‖) w≤29*∑i,P w i := by
  have : mean (fun y=>∑i,∑j,1/‖x i-y j‖) w=∫y,∑i,∑j,W w j (x i) y := by
   simp only [mean,W,Finset.sum_mul,norm_sub_rev (x _)]
  rw [this,integral_finset_sum _ fun i _=>integrable_finset_sum _ fun j _=>iw h _ _]
  --> ⊢ ∑ i, ∫ (a : X), ∑ i_1, W w i_1 (x i) a ≤ 29 * ∑ i, P w i
  refine (Finset.sum_le_sum (g:=fun _=>∑i,P w i) fun i _=>?_).trans (by simp)
  --> i : Fin 29;  x✝ : i ∈ Finset.univ  ⊢ ∫ (a : X), ∑ i_1, W w i_1 (x i) a ≤ ∑ i, P w i
  rw [integral_finset_sum _ fun j _=>iw h _ _]
  --> ⊢ ∑ i_1, ∫ (a : X), W w i_1 (x i) a ≤ ∑ i, P w i
  exact Finset.sum_le_sum fun j _=>(cou h (sh j _) (by fun_prop)).2
 have := integral_mono_of_nonneg (ae_of_all _ fun x=>by simp only [mean,Pi.zero_apply]; positivity) ((i2 h).const_mul (29*∑i,P w i)) (ae_of_all _ fun x=>mul_le_mul_of_nonneg_right (a x) (sq_nonneg (w x)))
 --> this : ∫ (a : X), mean (fun y => ∑ i, ∑ j, 1 / ‖a i - y j‖) w * w a ^ 2 ≤ ∫ (a : X), (29 * ∑ i, P w i) * w a ^ 2
 rw [integral_const_mul,h.2.2.2] at this
 --> this : ∫ (a : X), mean (fun y => ∑ i, ∑ j, 1 / ‖a i - y j‖) w * w a ^ 2 ≤ (29 * ∑ i, P w i) * 1
 rw [directEnergy,mean]; /-> ⊢ (∫ (x : Fin 29 → Space), mean (fun y => ∑ i, ∑ j, 1 / ‖x i - y j‖) w * w x ^ 2) / 2 ≤ 14.5 * ∑ i, P w i -/ linarith
lemma sc {l:ℝ} (p:0<l) : ∃v,M.IsState v ∧ M.energy v≤l^2*T w+l*V w+nuclearRepulsion nuclei := by
 obtain ⟨c,hc⟩ : ∃c:ℝ,c^2=l^Module.finrank ℝ X := ⟨_,Real.sq_sqrt (by positivity)⟩
 have I (f:X→ℝ) : ∫x,c^2*f (l•x)=∫x,f x := by
  rw [integral_const_mul,Measure.integral_comp_smul_of_nonneg volume f l (hR:=p.le),hc,smul_eq_mul]; /-> ⊢ l ^ Module.finrank ℝ X * ((l ^ Module.finrank ℝ X)⁻¹ * ∫ (x : X), f x) = ∫ (x : X), f x -/ field_simp
 let v (x:X) := c*w (l•x)
 have s : M.IsState v := by
  refine ⟨contDiff_const.mul (h.1.comp (by fun_prop)),(h.2.1.comp_smul p.ne').mul_left,fun i j a b x=>?_,?_⟩
  --> i j : Fin 29;  a : i ≠ j;  b : ↑i < 15 ↔ ↑j < 15;  x : Fin 29 → Space
  --> ⊢ v (x ∘ ⇑(Equiv.swap i j)) = -v x
  · exact (congrArg (c*·) (h.2.2.1 i j a b (l•x))).trans (mul_neg _ _)
  --> ⊢ ∫ (x : Fin 29 → Space), v x ^ 2 = 1
  · simp only [v,mul_pow]; /-> ⊢ ∫ (x : Fin 29 → Space), c ^ 2 * w (l • x) ^ 2 = 1 -/ exact (I fun x=>w x^2).trans h.2.2.2
 have d (x e) : fderiv ℝ v x e=c*l*fderiv ℝ w (l•x) e := by
  have : HasFDerivAt v _ x := (((sm h).differentiable one_ne_zero (l•x)).hasFDerivAt.comp x ((hasFDerivAt_id (𝕜:=ℝ) x).const_smul l)).const_mul c
  --> this : HasFDerivAt v (c • fderiv ℝ w (l • x) ∘SL (l • ContinuousLinearMap.id ℝ X)) x
  rw [this.fderiv]; /-> ⊢ (c • fderiv ℝ w (l • x) ∘SL (l • ContinuousLinearMap.id ℝ X)) e = c * l * (fderiv ℝ w (l • x)) e -/ simp [mul_assoc]
 have a : T v=l^2*T w := by
  rw [T,T,←I (kinetic _ w),←integral_const_mul]
  --> ⊢ ∫ (x : Fin 29 → Space), kinetic (fun x => 1) v x = ∫ (a : X), l ^ 2 * (c ^ 2 * kinetic (fun x => 1) w (l • a))
  refine integral_congr_ae (ae_of_all _ fun x=>?_)
  --> x : Fin 29 → Space
  --> ⊢ kinetic (fun x => 1) v x = (fun a => l ^ 2 * (c ^ 2 * kinetic (fun x => 1) w (l • a))) x
  simp only [kinetic,d,Finset.mul_sum]
  --> ⊢ ∑ x_1, ∑ x_2, (c * l * (fderiv ℝ w (l • x)) (Pi.single x_1 (EuclideanSpace.single x_2 1))) ^ 2 / (2 * 1) = ∑ x_1, ∑ i, l ^ 2 * (c ^ 2 * ((fderiv ℝ w (l • x)) (Pi.single x_1 (EuclideanSpace.single i 1)) ^ 2 / (2 * 1)))
  exact Finset.sum_congr rfl fun _ _=>Finset.sum_congr rfl fun _ _=>by ring
 have b : V v=l*V w := by
  unfold V mean
  --> ⊢ ∫ (x : Fin 29 → Space), pairSum (fun r => 1 / r) x * v x ^ 2 = l * ∫ (x : Fin 29 → Space), pairSum (fun r => 1 / r) x * w x ^ 2
  rw [←I (fun x=>pairSum _ x*w x^2),←integral_const_mul]
  --> ⊢ … = ∫ (a : X), l * (c ^ 2 * (pairSum (fun r => 1 / r) (l • a) * w (l • a) ^ 2))
  refine integral_congr_ae (ae_of_all _ fun x=>?_)
  --> x : Fin 29 → Space  ⊢ (fun x => …) x = (fun a => …) x
  simp only [pairSum,v,Finset.sum_mul,Finset.mul_sum,Pi.smul_apply,←smul_sub,norm_smul,Real.norm_of_nonneg p.le]
  --> ⊢ ∑ x_1, ∑ i < x_1, 1 / ‖x x_1 - x i‖ * (c * w (l • x)) ^ 2 = ∑ x_1, ∑ i < x_1, l * (c ^ 2 * (1 / (l * ‖x x_1 - x i‖) * w (l • x) ^ 2))
  exact Finset.sum_congr rfl fun _ _=>Finset.sum_congr rfl fun _ _=>by field_simp
 have : 0≤∑i,∫x,A v i x := by unfold A W; /-> ⊢ 0 ≤ ∑ i, ∫ (x : X), 6 * (1 / ‖x i - c0‖ * v x ^ 2) + 6 * (1 / ‖x i - c1‖ * v x ^ 2) + 8 * (1 / ‖x i - c2‖ * v x ^ 2) + 6 * (1 / ‖x i - c3‖ * v x ^ 2) + 1 * (1 / ‖x i - c4‖ * v x ^ 2) + 1 * (1 / ‖x i - c5‖ * v x ^ 2) + 1 * (1 / ‖x i - c6‖ * v x ^ 2) -/ positivity
 exact ⟨v,s,by linarith [en s]⟩
end
lemma vp (w) : 0≤V w := by unfold V mean pairSum; /-> ⊢ 0 ≤ ∫ (x : Fin 29 → Space), (∑ i, ∑ j < i, (fun r => 1 / r) ‖x i - x j‖) * w x ^ 2 -/ positivity
lemma fin {w} (h:M.IsState w) (e:M.energy w≤M.groundEnergy+0.001) : -7565≤V w-directEnergy w ∧ V w-directEnergy w≤1447.2 := by
 have B : BddBelow (M.energy '' {w|M.IsState w}) := ⟨nuclearRepulsion nuclei-2000,by
  --> ⊢ nuclearRepulsion nuclei - 2000 ∈ lowerBounds (M.energy '' {w | M.IsState w})
  rintro _ ⟨v,s,rfl⟩; /-> v : (Fin 29 → Space) → ℝ;  s : v ∈ {w | M.IsState w}  ⊢ nuclearRepulsion nuclei - 2000 ≤ M.energy v -/ linarith [el s,pt s 8.00003,vp v]⟩
 have g : M.groundEnergy≤nuclearRepulsion nuclei := by
  have t : Tendsto (fun l:ℝ=>l^2*T w+l*V w+nuclearRepulsion nuclei) (𝓝 0) (𝓝 (nuclearRepulsion nuclei)) := Continuous.tendsto' (by fun_prop) _ _ (by simp)
  refine ge_of_tendsto (t.mono_left (nhdsWithin_le_nhds (s:=Set.Ioi 0))) (eventually_nhdsWithin_of_forall fun l p=>?_)
  --> l : ℝ;  p : l ∈ Set.Ioi 0  ⊢ M.groundEnergy ≤ l ^ 2 * T w + l * V w + nuclearRepulsion nuclei
  obtain ⟨v,s,b⟩ := sc h (l:=l) p
  --> v : (Fin 29 → Space) → ℝ;  s : M.IsState v
  --> b : M.energy v ≤ l ^ 2 * T w + l * V w + nuclearRepulsion nuclei
  exact (csInf_le B ⟨v,s,rfl⟩).trans b
 have : 0≤directEnergy w := by unfold directEnergy mean; /-> ⊢ 0 ≤ (∫ (x : Fin 29 → Space), (fun x => ∫ (x_1 : Fin 29 → Space), (fun y => ∑ i, ∑ j, 1 / ‖x i - y j‖) x_1 * w x_1 ^ 2) x * w x ^ 2) / 2 -/ positivity
 constructor <;> linarith [el h,pt h 8.00003,pt h 17.99,vp w,di h]
lemma both : -7565≤quantity ∧ quantity≤1447.2 := by
 let S := {a:ℝ|∃ε>0,∀w,M.IsState w→M.energy w≤M.groundEnergy+ε→a≤V w-directEnergy w}
 rw [show quantity=sSup S from rfl]
 --> ⊢ -7565 ≤ sSup S ∧ sSup S ≤ 1447.2
 by_cases n:∃w,M.IsState w
 --> n : ∃ w, M.IsState w
 · have a : -7565∈S := ⟨0.001,by norm_num,fun w h e=>(fin h e).1⟩
   have b : ∀a∈S,a≤1447.2 := by
    rintro a ⟨e,p,q⟩
    --> a e : ℝ;  p : e > 0
    --> q : ∀ (w : (Fin 29 → Space) → ℝ), M.IsState w → M.energy w ≤ M.groundEnergy + e → a ≤ V w - directEnergy w
    obtain ⟨_,⟨w,h,rfl⟩,l⟩ := Real.lt_sInf_add_pos (Set.Nonempty.image M.energy (s:={w|M.IsState w}) n) (show 0 < min e 0.001 by positivity)
    --> w : (Fin 29 → Space) → ℝ;  h : w ∈ {w | M.IsState w}
    --> l : M.energy w < sInf (M.energy '' {w | M.IsState w}) + min e 1e-3
    change _<M.groundEnergy+_ at l
    --> l : M.energy w < M.groundEnergy + min e 1e-3
    exact (q w h (by linarith [min_le_left e 0.001])).trans (fin h (by linarith [min_le_right e 0.001])).2
   exact ⟨le_csSup ⟨_,b⟩ a,csSup_le ⟨_,a⟩ b⟩
 --> n : ¬∃ w, M.IsState w
 · rw [show S=Set.univ from Set.eq_univ_of_forall fun a=>⟨1,one_pos,fun w h=>(n ⟨w,h⟩).elim⟩,Real.sSup_univ]; /-> ⊢ -7565 ≤ 0 ∧ 0 ≤ 1447.2 -/ norm_num
end
theorem main : Facts → Claim (-7565) ∧ ¬Claim (1447.21) :=
 fun _=>⟨both.1,by unfold Claim; /-> ⊢ ¬1447.21 ≤ quantity -/ linarith [both.2]⟩
```
